# Energy of MgHe¹⁰⁺ with its nuclei 1.3 bohr apart: bounds proved in Lean

## Problem

I want rigorous lower and upper bounds on the ground-state energy of MgHe¹⁰⁺ with its nuclei 1.3 bohr apart, in hartree. It has 4 electrons, whose total spin is free. The Hamiltonian is the nonrelativistic Coulomb one, with fixed point nuclei, and the energy includes their repulsion. The Lean file below gives their positions in bohr.

## Result

The exact value is between -192.7255 and -150.0194. The bounds differ by 22% of the size of the lower one.

## The claim in Lean 4

```lean
import Mathlib

open MeasureTheory

abbrev Space := EuclideanSpace ℝ (Fin 3)

/-- `N` quantum particles: their masses, their potential energy, and a condition on their wave function. -/
structure Particles (N : ℕ) where
  mass : Fin N → ℝ
  potential : (Fin N → Space) → ℝ
  Allowed : ((Fin N → Space) → ℝ) → Prop

def Particles.IsState {N : ℕ} (S : Particles N) (ψ : (Fin N → Space) → ℝ) : Prop :=
  ContDiff ℝ (⊤ : ℕ∞) ψ ∧ HasCompactSupport ψ ∧ S.Allowed ψ ∧ ∫ x, ψ x ^ 2 = 1

noncomputable def kinetic {N : ℕ} (mass : Fin N → ℝ) (ψ : (Fin N → Space) → ℝ)
    (x : Fin N → Space) : ℝ :=
  ∑ i, ∑ k, fderiv ℝ ψ x (Pi.single i (EuclideanSpace.single k 1)) ^ 2 / (2 * mass i)

noncomputable def Particles.energy {N : ℕ} (S : Particles N) (ψ : (Fin N → Space) → ℝ) : ℝ :=
  ∫ x, (kinetic S.mass ψ x + S.potential x * ψ x ^ 2)

noncomputable def Particles.groundEnergy {N : ℕ} (S : Particles N) : ℝ :=
  sInf (S.energy '' {ψ | S.IsState ψ})

/-- The Pauli principle for electrons, of which the first `up` have spin up and the rest spin down. -/
def Pauli {N : ℕ} (up : ℕ) (ψ : (Fin N → Space) → ℝ) : Prop :=
  ∀ i j : Fin N, i ≠ j → (i.val < up ↔ j.val < up) → ∀ x, ψ (x ∘ Equiv.swap i j) = -ψ x

/-- The Coulomb energy of electrons at `x`, among nuclei given as (charge, position). -/
noncomputable def coulomb {N : ℕ} (nuclei : List (ℝ × Space)) (x : Fin N → Space) : ℝ :=
  ∑ i, ((∑ j ∈ Finset.Iio i, 1 / ‖x i - x j‖) - (nuclei.map fun n => n.1 / ‖x i - n.2‖).sum)

/-- The Coulomb repulsion of the nuclei, with each pair counted once. -/
noncomputable def nuclearRepulsion : List (ℝ × Space) → ℝ
  | [] => 0
  | n :: rest => (rest.map fun m => n.1 * m.1 / ‖n.2 - m.2‖).sum + nuclearRepulsion rest

/-- `N` electrons, `up` of them with spin up, among fixed nuclei. -/
noncomputable def molecule (N up : ℕ) (nuclei : List (ℝ × Space)) : Particles N where
  mass _ := 1
  potential x := coulomb nuclei x + nuclearRepulsion nuclei
  Allowed := Pauli up

/-- The same particles, with a further condition on their wave function. -/
def Particles.restrict {N : ℕ} (S : Particles N) (P : ((Fin N → Space) → ℝ) → Prop) : Particles N :=
  { S with Allowed := fun ψ => S.Allowed ψ ∧ P ψ }

/-- The same particles, with `V` added to their potential energy. -/
def Particles.perturb {N : ℕ} (S : Particles N) (V : (Fin N → Space) → ℝ) : Particles N :=
  { S with potential := fun x => S.potential x + V x }

/-- The energy levels, by the min-max principle. They are counted from 0, with multiplicity. -/
noncomputable def Particles.level {N : ℕ} (S : Particles N) (k : ℕ) : ℝ :=
  sInf {E | ∃ ψ : Fin (k + 1) → (Fin N → Space) → ℝ, ∀ c : Fin (k + 1) → ℝ, ∑ a, c a ^ 2 = 1 →
    S.IsState (∑ a, c a • ψ a) ∧ S.energy (∑ a, c a • ψ a) ≤ E}

noncomputable def mean {N : ℕ} (f ψ : (Fin N → Space) → ℝ) : ℝ :=
  ∫ x, f x * ψ x ^ 2

/-- The value of `A` in the ground state, or its least value if there are several: the lower limit of
`A ψ` as the energy of `ψ` tends to the lowest. -/
noncomputable def Particles.groundValue {N : ℕ} (S : Particles N) (A : ((Fin N → Space) → ℝ) → ℝ) : ℝ :=
  sSup {a | ∃ ε > 0, ∀ ψ, S.IsState ψ → S.energy ψ ≤ S.groundEnergy + ε → a ≤ A ψ}

noncomputable def nuclei : List (ℝ × Space) :=
  [(12, !₂[0, 0, -0.186]), (2, !₂[0, 0, 1.114])]

noncomputable def quantity : ℝ :=
  (molecule 4 2 nuclei).groundEnergy

def Claim (bound : ℝ) : Prop :=
  bound ≤ quantity
```

## Numerical facts

These assertions were checked in ball arithmetic. The proof assumes them, as the proposition `Facts` about exact real numbers, with their definitions in the namespace `Numerics`. A body of `...` stands for an array in the certificate.

```python
# Left out here: 65 repetitive lines, which define qm_exp_moment, qm_exp_tail, qm_exp_between, qm_exp_two_centre, qm_exp_quadrant, qm_hylleraas, qm_avg_inv, qm_avg_inv_sq, qm_avg_sq_div, qm_avg_inv_inv, qm_eliminate, qm_choices and more.

def dA(a: Nat,i: Nat,j: Nat) -> Real: ...
def dS(a: Nat,i: Nat,j: Nat) -> Real: ...
def dC(a: Nat) -> Real: ...
def AA(a: Nat,i: Nat,j: Nat) -> Real:
    return dA(a,i,j)+dA(a,j,i)
def el(a: Nat,b: Nat,p: Nat,e: Real) -> Real:
    @table(4,4)
    def C(i: Nat,j: Nat) -> Real:
        return AA(a,i,j)+AA(b,qm_perm(4,2,p,i),qm_perm(4,2,p,j))
    @table(4,4)
    def C0(i: Nat,j: Nat) -> Real:
        return qm_eliminate(0,i,j,C(i,j),C(i,0),C(0,j),C(0,0))
    @table(4,4)
    def C1(i: Nat,j: Nat) -> Real:
        return qm_eliminate(1,i,j,C0(i,j),C0(i,1),C0(1,j),C0(1,1))
    @table(4,4)
    def C2(i: Nat,j: Nat) -> Real:
        return qm_eliminate(2,i,j,C1(i,j),C1(i,2),C1(2,j),C1(2,2))
    @table(4,4)
    def C3(i: Nat,j: Nat) -> Real:
        return qm_eliminate(3,i,j,C2(i,j),C2(i,3),C2(3,j),C2(3,3))
    @table(4,3)
    def m(i: Nat,k: Nat) -> Real:
        return sum(C3(i,j)*sum(AA(a,j,l)*dS(a,l,k)+AA(b,qm_perm(4,2,p,j),qm_perm(4,2,p,l))*dS(b,qm_perm(4,2,p,l),k) for l in range(4)) for j in range(4))
    return exp(sum((dS(a,i,k)-dS(b,qm_perm(4,2,p,i),k))*sum(AA(a,i,j)*(m(j,k)-dS(a,j,k)) for j in range(4)) for i in range(4) for k in range(3)))*sqrt(pi**4/(C(0,0)*C0(1,1)*C1(2,2)*C2(3,3)))**3*(sum(3*sum(AA(a,i,j)*sum(C3(j,l)*AA(b,qm_perm(4,2,p,i),qm_perm(4,2,p,l)) for l in range(4)) for j in range(4))-2*sum(sum(AA(a,i,j)*(m(j,k)-dS(a,j,k)) for j in range(4))**2 for k in range(3)) for i in range(4))+(sum(sum(qm_avg_inv(C3(i,i)-C3(i,j)-C3(j,i)+C3(j,j),sum((m(i,k)-m(j,k))**2 for k in range(3))) if j<i else 0 for j in range(4))-(12*qm_avg_inv(C3(i,i),m(i,0)**2+m(i,1)**2+(m(i,2)+0.186)**2)+2*qm_avg_inv(C3(i,i),m(i,0)**2+m(i,1)**2+(m(i,2)-1.114)**2)) for i in range(4))+240/13)-e)
assert all(psd(4,lambda i,j: AA(a,i,j)-(0.001 if i==j else 0)) for a in range(240))
assert sum(dC(a)*(real(qm_perms(4,2))*sum(qm_perm_sign(4,2,p)*el(a,b,p,-150.0194) for p in range(qm_perms(4,2))))*dC(b) for a in range(240) for b in range(240))<0

n0=4*pi*qm_exp_moment(2,24)
n1=qm_exp_two_centre(1,0,24,0,0.65)
n2=4*pi*qm_exp_moment(0,1)
assert 0<40*n0+2*n1
assert (1600*n0+166*n1+0.000004*n2)/(40*n0+2*n1)<=41.5934
assert 0.01<40*n0+2*n1
```

The certificate's arrays, by value or by size: dA: 240 × 4 × 4; dS: 240 × 4 × 3; dC: 240.

## Proof

Comments that start with `-->` or `/->` are Lean's own output: what is new in the first goal and its hypotheses before the next tactic, apart from very long entries. In them, … is a subterm that hasn't changed since that goal or hypothesis was last shown.

```lean
-- Left out here: 1351 repetitive declarations (Config, unit, unitOf, …, pB).
section
open QM QM.ECG Numerics Finset
lemma dAB : ‖pA-pB‖=2*0.65 := by
  rw [← sq_eq_sq₀ (norm_nonneg _) (by norm_num),EuclideanSpace.real_norm_sq_eq]
  simp [pA,pB,Fin.sum_univ_three];norm_num
lemma nuc : nuclei=[(12,pA),(2,pB)] := rfl
lemma nr : nuclearRepulsion nuclei=240/13 := by norm_num [nuc,nuclearRepulsion,dAB]
lemma upp (h:U.Facts) : quantity < -150.0194 := by
  have W := Weight.molecule (N:=4) 2 nuclei
  --> W : Weight (molecule 4 2 nuclei).potential
  have P a (ha:a<240) : (square 4 (AA a)).PosDef := posDef_square (ε:=0.001) (by norm_num) (fun i _ j _=>add_comm _ _) (h.1 a (by simpa using ha))
  let g a := gauss (square 4 (AA a)) (points 4 (dS a))
  have T a (ha:a<240) : Trial (g a) := trial_gauss (P a ha) _
  have E a (ha:a<240) b (hb:b<240) p e : el a b p e = form (molecule 4 2 nuclei) (g a) (fun x=>g b (x ∘ (spinPerm 4 2 p).symm))-e*∫ x,g a x*g b (x ∘ (spinPerm 4 2 p).symm) := by
    obtain ⟨B,q⟩ := permute_tables (P b hb) (spinPerm_val (up:=2) p) (dS b)
    --> B : (square 4 fun i j => AA b (qm_perm 4 2 p i) (qm_perm 4 2 p j)).PosDef
    --> q : ∀ (x : Fin 4 → Space), gauss (square 4 (AA b)) (points 4 (dS b)) (x ∘ ⇑(Equiv.symm (spinPerm 4 2 p))) = gauss (square 4 fun i j => AA b (qm_perm 4 2 p i) (qm_perm 4 2 p j)) (points 4 fun i => dS b (qm_perm 4 2 p i)) x
    simp only [g,q]
    --> ⊢ el a b p e = (form (molecule 4 2 nuclei) (gauss (square 4 (AA a)) (points 4 (dS a))) fun x => gauss (square 4 fun i j => AA b (qm_perm 4 2 p i) (qm_perm 4 2 p j)) (points 4 fun i => dS b (qm_perm 4 2 p i)) x) - e * ∫ (x : Config 4), gauss (square 4 (AA a)) (points 4 (dS a)) x * gauss (square 4 fun i j => AA b (qm_perm 4 2 p i) (qm_perm 4 2 p j)) (points 4 fun i => dS b (qm_perm 4 2 p i)) x
    rw [form_gauss W (P a ha) B,integral_gauss_mul (P a ha) B,mul_comm e,← mul_sub]
    unfold el
    extract_lets C C0 C1 C2 K m
    --> C C0 C1 C2 K m : ℕ → ℕ → ℝ  ⊢ (long)
    obtain ⟨a1,a2,a3,a4⟩ := of_tables (P a ha) B (dS a) (fun i=>dS b (qm_perm 4 2 p i)) C K m rfl rfl rfl
    --> a1 : (square 4 (AA a) + square 4 fun i j => AA b (qm_perm 4 2 p i) (qm_perm 4 2 p j))⁻¹ = square 4 K
    --> a2 : centre (square 4 (AA a)) (square 4 fun i j => AA b (qm_perm 4 2 p i) (qm_perm 4 2 p j)) (points 4 (dS a)) (points 4 fun i => dS b (qm_perm 4 2 p i)) = points 4 m
    --> a3 : overlap (square 4 (AA a)) (square 4 fun i j => AA b (qm_perm 4 2 p i) (qm_perm 4 2 p j)) (points 4 (dS a)) (points 4 fun i => dS b (qm_perm 4 2 p i)) = Real.exp (∑ i ∈ range 4, ∑ k ∈ range 3, (dS a i k - dS b (qm_perm 4 2 p i) k) * ∑ j ∈ range 4, AA a i j * (m j k - dS a j k)) * √(Real.pi ^ 4 / ∏ k ∈ range 4, eliminate C k k k) ^ 3
    --> a4 : ∀ (i : Fin 4), kineticRatio (square 4 (AA a)) (square 4 fun i j => AA b (qm_perm 4 2 p i) (qm_perm 4 2 p j)) (points 4 (dS a)) (points 4 fun i => dS b (qm_perm 4 2 p i)) i = 3 * ∑ j ∈ range 4, AA a (↑i) j * ∑ l ∈ range 4, K j l * AA b (qm_perm 4 2 p ↑i) (qm_perm 4 2 p l) - 2 * ∑ k ∈ range 3, (∑ j ∈ range 4, AA a (↑i) j * (m j k - dS a j k)) ^ 2
    --> ⊢ (long)
    rw [avg_molecule ((P a ha).add B).inv,a1,a2,a3,nr]
    have d : ∏ k∈range 4,eliminate C k k k=C 0 0*C0 1 1*C1 2 2*C2 3 3 := by
      simp only [prod_range_succ,prod_range_zero,one_mul];/-> ⊢ eliminate C 0 0 0 * eliminate C 1 1 1 * eliminate C 2 2 2 * eliminate C 3 3 3 = C 0 0 * C0 1 1 * C1 2 2 * C2 3 3 -/ rfl
    rw [d]
    refine congrArg₂ _ rfl (congrArg₂ _ (congrArg₂ _ ?_ (congrArg₂ _ ?_ rfl)) rfl)
    --> ⊢ ∑ i ∈ range 4, (3 * ∑ j ∈ range 4, AA a i j * ∑ l ∈ range 4, K j l * AA b (qm_perm 4 2 p i) (qm_perm 4 2 p l) - 2 * ∑ k ∈ range 3, (∑ j ∈ range 4, AA a i j * (m j k - dS a j k)) ^ 2) = ∑ i, kineticRatio (square 4 (AA a)) … (points 4 (dS a)) … i / (molecule 4 2 nuclei).mass i
    · rw [sum_range];/-> ⊢ ∑ i, (3 * ∑ j ∈ range 4, AA a (↑i) j * ∑ l ∈ range 4, K j l * AA b (qm_perm 4 2 p ↑i) (qm_perm 4 2 p l) - 2 * ∑ k ∈ range 3, (∑ j ∈ range 4, AA a (↑i) j * (m j k - dS a j k)) ^ 2) = … -/ simp only [a4,molecule,div_one]
    · clear_value m K
      rw [sum_range]
      refine sum_congr rfl fun i _=>congrArg₂ _ ?_ ?_
      --> i : Fin 4;  x✝ : i ∈ univ
      --> ⊢ (∑ j ∈ range 4, if j < ↑i then qm_avg_inv (K ↑i ↑i - K (↑i) j - K j ↑i + K j j) (∑ k ∈ range 3, (m (↑i) k - m j k) ^ 2) else 0) = ∑ j < i, qm_avg_inv (square 4 K i i - square 4 K i j - square 4 K j i + square 4 K j j) (‖points 4 m i - points 4 m j‖ ^ 2)
      · rw [show Iio i=univ.filter (fun j => j < i) by ext;simp,sum_filter]
        --> ⊢ … = ∑ a, if a < i then qm_avg_inv (square 4 K i i - square 4 K i a - square 4 K a i + square 4 K a a) (‖points 4 m i - points 4 m a‖ ^ 2) else 0
        simp [sum_range,EuclideanSpace.real_norm_sq_eq,square,points]
      --> i : Fin 4;  x✝ : i ∈ univ
      --> ⊢ 12 * qm_avg_inv (K ↑i ↑i) (m (↑i) 0 ^ 2 + m (↑i) 1 ^ 2 + (m (↑i) 2 + 0.186) ^ 2) + 2 * qm_avg_inv (K ↑i ↑i) (m (↑i) 0 ^ 2 + m (↑i) 1 ^ 2 + (m (↑i) 2 - 1.114) ^ 2) = (List.map (fun n => n.1 * qm_avg_inv (square 4 K i i) (‖points 4 m i - n.2‖ ^ 2)) nuclei).sum
      · simp [nuclei,EuclideanSpace.real_norm_sq_eq,square,points,Fin.sum_univ_three]
  let u a := antisym 2 (g a)
  have F := ((isL2Form_form W).restrict (isSubspace_pauli 2)).shift (-150.0194)
  --> F : IsForm (fun f => Trial f ∧ Pauli 2 f) fun f g => form (molecule 4 2 nuclei) f g - -150.0194 * ∫ (x : Config 4), f x * g x
  have D a (ha:a<240) : Trial (u a) ∧ Pauli 2 (u a) := ⟨trial_antisym 2 (T a ha),pauli_antisym _ _⟩
  have X := F.expand D dC dC
  --> X : form (molecule 4 2 nuclei) (∑ i ∈ range 240, dC i • u i) (∑ i ∈ range 240, dC i • u i) - -150.0194 * ∫ (x : Config 4), (∑ i ∈ range 240, dC i • u i) x * (∑ i ∈ range 240, dC i • u i) x = ∑ i ∈ range 240, ∑ j ∈ range 240, dC i * (form (molecule 4 2 nuclei) (u i) (u j) - -150.0194 * ∫ (x : Config 4), u i x * u j x) * dC j
  have Y : Trial (∑ a∈range 240,dC a • u a) ∧ Pauli 2 (∑ a∈range 240,dC a • u a) := by
    apply F.toIsSubspace.sum
    --> ⊢ ∀ a ∈ range 240, Trial (u a) ∧ Pauli 2 (u a)
    intro a ha;/-> a : ℕ;  ha : a ∈ range 240 -/ exact D a (by simpa using ha)
  generalize (∑ a∈range 240,dC a • u a)=v at X Y
  --> v : Config 4 → ℝ;  X : form (molecule 4 2 nuclei) v v - -150.0194 * ∫ (x : Config 4), v x * v x = …
  --> Y : Trial v ∧ Pauli 2 v
  apply (regular_molecule 4 2 nuclei).groundEnergy_lt ((smoothable_pauli 2).admits Y.1 Y.2)
  --> ⊢ (molecule 4 2 nuclei).energy v < -150.0194 * ∫ (x : Config 4), v x ^ 2
  rw [← sub_neg,← form_self]
  --> ⊢ form (molecule 4 2 nuclei) v v - -150.0194 * ∫ (x : Config 4), v x ^ 2 < 0
  simp only [sq]
  --> ⊢ form (molecule 4 2 nuclei) v v - -150.0194 * ∫ (x : Config 4), v x * v x < 0
  refine lt_of_eq_of_lt (X.trans (sum_congr rfl fun a ha=>sum_congr rfl fun b hb=>?_)) h.2.1
  --> a : ℕ;  ha : a ∈ range 240;  b : ℕ;  hb : b ∈ range 240
  --> ⊢ dC a * (form (molecule 4 2 nuclei) (u a) (u b) - -150.0194 * ∫ (x : Config 4), u a x * u b x) * dC b = dC a * (↑(qm_perms 4 2) * ∑ p ∈ range (qm_perms 4 2), qm_perm_sign 4 2 p * el a b p (-150.0194)) * dC b
  rw [mem_range] at ha hb
  --> ha : a < 240;  hb : b < 240  ⊢ … = (fun b => …) b
  simp only [u]
  --> ⊢ dC a * (form (molecule 4 2 nuclei) (antisym 2 (g a)) (antisym 2 (g b)) - -150.0194 * ∫ (x : Config 4), antisym 2 (g a) x * antisym 2 (g b) x) * dC b = …
  rw [form_antisym W (fun _ _=>rfl) (fun _ _=>molecule_potential_comp _ _ _) (T a ha) (T b hb),integral_antisym (T a ha).memLp (T b hb).memLp]
  --> ⊢ dC a * ((↑(qm_perms 4 2) * ∑ p ∈ range (qm_perms 4 2), qm_perm_sign 4 2 p * form (molecule 4 2 nuclei) (g a) fun x => g b (x ∘ ⇑(Equiv.symm (spinPerm 4 2 p)))) - -150.0194 * (↑(qm_perms 4 2) * ∑ p ∈ range (qm_perms 4 2), qm_perm_sign 4 2 p * ∫ (x : Config 4), g a x * g b (x ∘ ⇑(Equiv.symm (spinPerm 4 2 p))))) * dC b = …
  simp only [E a ha b hb,mul_sub,sum_sub_distrib,mul_left_comm _ (-150.0194:ℝ),← mul_sum]
end

-- Module L
def L.Facts : Prop :=
  ((0 : ℝ) < (((40 : ℝ) * Numerics.«n0») + ((2 : ℝ) * Numerics.«n1»))) ∧
  ((((((1600 : ℝ) * Numerics.«n0») + ((166 : ℝ) * Numerics.«n1»)) + ((0.000004 : ℝ) * Numerics.«n2»)) / (((40 : ℝ) * Numerics.«n0») + ((2 : ℝ) * Numerics.«n1»))) ≤ (41.5934 : ℝ)) ∧
  ((0.01 : ℝ) < (((40 : ℝ) * Numerics.«n0») + ((2 : ℝ) * Numerics.«n1»))) ∧
  True
section
open QM Numerics Finset
noncomputable def vv (x:Space) : ℝ := -12/‖x-pA‖ + -2/‖x-pB‖
noncomputable def ph (x:Space) : ℝ := Real.exp (-12*‖x-pA‖)
noncomputable def ch (x:Space) : ℝ := (40+2/‖x-pB‖)*ph x
@[fun_prop] lemma wv : Weight vv := by unfold vv;fun_prop
@[fun_prop] lemma tp : Trial ph := by unfold ph;/-> ⊢ Trial fun x => Real.exp (-12 * ‖x - pA‖) -/ fun_prop (disch:=positivity)
lemma few1 : FewBelow Trial (form₁ vv) (-32) 1 := by
  apply fewBelow_trial wv
  --> ⊢ FewBelow Test (form₁ vv) (-32) 1
  refine (isL2Form_form₁ wv).test.fewBelow {0} (fun (_:ℕ) x=>Real.exp (-16*‖x-pA‖)) (fun _ _=>Decays₂.memLp (by fun_prop (disch:=positivity))) (by simp) fun f hf o=>?_
  --> f : Space → ℝ;  hf : Test f;  o : ∀ a ∈ {0}, ∫ (x : Space), Real.exp (-16 * ‖x - pA‖) * f x = 0
  --> ⊢ -32 * ∫ (x : Space), f x ^ 2 ≤ form₁ vv f f
  have a := hydrogen_gap (Z:=16) (by norm_num) pA hf
  --> a : (-16 ^ 2 / 8 * ∫ (x : Space), f x ^ 2) - 3 * 16 ^ 5 / (8 * Real.pi) * (∫ (x : Space), Real.exp (-16 * ‖x - pA‖) * f x) ^ 2 ≤ form₁ (fun x => -16 / ‖x - pA‖) f f
  have b := hydrogen_shells (Z:=8) (by norm_num) pB 0 hf
  --> b : (bohrLevel 8 0 * ∫ (x : Space), f x ^ 2) - ∑ q ∈ hydrogenShells 0, (bohrLevel 8 0 - bohrLevel 8 (q.2.2 + q.1)) * (∫ (x : Space), hydrogenState 8 q (x - pB) * f x) ^ 2 ≤ form₁ (fun x => -8 / ‖x - pB‖) f f
  rw [o 0 (by simp)] at a
  --> a : … - 3 * 16 ^ 5 / (8 * Real.pi) * 0 ^ 2 ≤ form₁ (fun x => -16 / ‖x - pA‖) f f
  rw [sum_hydrogenShells,sum_range_zero] at b
  --> b : (bohrLevel 8 0 * ∫ (x : Space), f x ^ 2) - 0 ≤ form₁ (fun x => -8 / ‖x - pB‖) f f
  have t := hf.trial
  --> t : Trial f
  rw [form₁_self (by fun_prop) t] at a b ⊢
  --> a : … ≤ (∫ (x : Space), gradSq f x) / 2 + ∫ (x : Space), -16 / ‖x - pA‖ * f x ^ 2
  --> b : … ≤ (∫ (x : Space), gradSq f x) / 2 + ∫ (x : Space), -8 / ‖x - pB‖ * f x ^ 2
  --> ⊢ -32 * ∫ (x : Space), f x ^ 2 ≤ (∫ (x : Space), gradSq f x) / 2 + ∫ (x : Space), vv x * f x ^ 2
  have e : ∫ x,vv x*f x^2=3/4*(∫ x,-16/‖x-pA‖*f x^2)+1/4*∫ x,-8/‖x-pB‖*f x^2 := by
    rw [← integral_const_mul,← integral_const_mul,← integral_add (by fun_prop) (by fun_prop)]
    --> ⊢ ∫ (x : Space), vv x * f x ^ 2 = ∫ (a : Space), 3 / 4 * (-16 / ‖a - pA‖ * f a ^ 2) + 1 / 4 * (-8 / ‖a - pB‖ * f a ^ 2)
    congr 1;ext x;unfold vv;/-> x : Space  ⊢ (-12 / ‖x - pA‖ + -2 / ‖x - pB‖) * f x ^ 2 = 3 / 4 * (-16 / ‖x - pA‖ * f x ^ 2) + 1 / 4 * (-8 / ‖x - pB‖ * f x ^ 2) -/ ring
  rw [show bohrLevel 8 0= -32 by norm_num [bohrLevel]] at b
  --> b : (-32 * ∫ (x : Space), f x ^ 2) - 0 ≤ (∫ (x : Space), gradSq f x) / 2 + ∫ (x : Space), -8 / ‖x - pB‖ * f x ^ 2
  linarith
lemma snd1 {f} (hf:Trial f) : form₁ vv ph f- -32*(∫ x,ph x*f x)= -∫ x,ch x*f x := by
  rw [green₁ (h:=fun x=> -32*ph x-ch x) [pA] wv tp hf (by unfold ch;/-> ⊢ Weight fun x => -32 * ph x - (40 + 2 / ‖x - pB‖) * ph x -/ fun_prop)]
  --> ⊢ (∫ (x : Space), (-32 * ph x - ch x) * f x) - -32 * ∫ (x : Space), ph x * f x = -∫ (x : Space), ch x * f x
  · simp only [sub_mul,mul_assoc]
    --> ⊢ (∫ (x : Space), -32 * (ph x * f x) - ch x * f x) - -32 * ∫ (x : Space), ph x * f x = -∫ (x : Space), ch x * f x
    rw [integral_sub (by fun_prop) (by unfold ch;fun_prop),integral_const_mul];/-> ⊢ ((-32 * ∫ (a : Space), ph a * f a) - ∫ (a : Space), ch a * f a) - -32 * ∫ (x : Space), ph x * f x = -∫ (x : Space), ch x * f x -/ ring
  --> ⊢ ∀ x ∉ [pA], ContDiffAt ℝ 2 ph x
  · intro x hx
    --> x : Space;  hx : x ∉ [pA]
    exact (contDiffAt_const.mul ((contDiffAt_id.sub contDiffAt_const).norm ℝ (by simpa [sub_eq_zero] using hx))).exp
  --> ⊢ ∀ x ∉ [pA], -lap ph x / 2 + vv x * ph x = -32 * ph x - ch x
  · intro x hx
    --> x : Space;  hx : x ∉ [pA]
    have d : deriv (fun r=>Real.exp (-12*r))=fun r=> -12*Real.exp (-12*r) := by
      ext r;rw [((hasDerivAt_id' r).const_mul (-12)).exp.deriv];/-> r : ℝ  ⊢ Real.exp (-12 * r) * (-12 * 1) = -12 * Real.exp (-12 * r) -/ ring
    unfold ch ph vv
    --> ⊢ -lap (fun x => Real.exp (-12 * ‖x - pA‖)) x / 2 + (-12 / ‖x - pA‖ + -2 / ‖x - pB‖) * Real.exp (-12 * ‖x - pA‖) = -32 * Real.exp (-12 * ‖x - pA‖) - (40 + 2 / ‖x - pB‖) * Real.exp (-12 * ‖x - pA‖)
    rw [lap_of_distance (F:=fun r=>Real.exp (-12*r)) (by simpa using hx) (by fun_prop),d,deriv_const_mul_field,d]
    --> ⊢ -(-12 * (fun r => -12 * Real.exp (-12 * r)) ‖x - pA‖ + 2 / ‖x - pA‖ * (fun r => -12 * Real.exp (-12 * r)) ‖x - pA‖) / 2 + … = …
    ring
lemma ints : (∫ x,ch x*ph x)=40*n0+2*n1 ∧ (∫ x,ch x^2)≤1600*n0+166*n1+0.000004*n2 := by
  have p x : ph x^2=Real.exp (-24*‖x-pA‖) := by rw [ph,sq,← Real.exp_add];congr 1;/-> ⊢ -12 * ‖x - pA‖ + -12 * ‖x - pA‖ = -24 * ‖x - pA‖ -/ ring
  have z : ∀ᵐ x:Space,‖x-pA‖≠0 := by
    filter_upwards [volume.ae_ne pA] with x h;/-> x : Space;  h : x ≠ pA -/ simpa [sub_eq_zero] using h
  have a : n0=∫ x,ph x^2 := by
    refine (Evaluates.oneCentre pA 2 (a:=24) (by norm_num)).integral.symm.trans (integral_congr_ae ?_)
    --> ⊢ (fun x => ‖x - pA‖ ^ 2 * Real.exp (-24 * ‖x - pA‖) / ‖x - pA‖ ^ 2) =ᵐ[volume] fun x => ph x ^ 2
    filter_upwards [z] with x h;rw [p];/-> x : Space;  h : ‖x - pA‖ ≠ 0  ⊢ ‖x - pA‖ ^ 2 * Real.exp (-24 * ‖x - pA‖) / ‖x - pA‖ ^ 2 = Real.exp (-24 * ‖x - pA‖) -/ field_simp
  have b : n1=∫ x,1/‖x-pB‖*ph x^2 := by
    refine (Evaluates.twoCentre (a:=24) (b:=0) (by norm_num) dAB 1 0 (by norm_num)).integral.symm.trans (integral_congr_ae ?_)
    --> ⊢ (fun x => ‖x - pA‖ ^ 1 * ‖x - pB‖ ^ 0 * Real.exp (-24 * ‖x - pA‖ - 0 * ‖x - pB‖) / (‖x - pA‖ * ‖x - pB‖)) =ᵐ[volume] fun x => 1 / ‖x - pB‖ * ph x ^ 2
    filter_upwards [z] with x h;rw [p,zero_mul,sub_zero];/-> x : Space;  h : ‖x - pA‖ ≠ 0  ⊢ ‖x - pA‖ ^ 1 * ‖x - pB‖ ^ 0 * Real.exp (-24 * ‖x - pA‖) / (‖x - pA‖ * ‖x - pB‖) = 1 / ‖x - pB‖ * Real.exp (-24 * ‖x - pA‖) -/ field_simp
  have c := Evaluates.oneCentre pB 0 one_pos
  --> c : Evaluates Set.univ (fun x => ‖x - pB‖ ^ 0 * Real.exp (-1 * ‖x - pB‖) / ‖x - pB‖ ^ 2) (4 * Real.pi * qm_exp_moment 0 1)
  have ci := c.integrable.const_mul 0.000004
  --> ci : Integrable (fun x => 4e-6 * (‖x - pB‖ ^ 0 * Real.exp (-1 * ‖x - pB‖) / ‖x - pB‖ ^ 2)) volume
  rw [a,b,n2,← c.integral]
  --> ⊢ ∫ (x : Space), ch x * ph x = (40 * ∫ (x : Space), ph x ^ 2) + 2 * ∫ (x : Space), 1 / ‖x - pB‖ * ph x ^ 2 ∧ ∫ (x : Space), ch x ^ 2 ≤ ((1600 * ∫ (x : Space), ph x ^ 2) + 166 * ∫ (x : Space), 1 / ‖x - pB‖ * ph x ^ 2) + 4e-6 * ∫ (x : Space), ‖x - pB‖ ^ 0 * Real.exp (-1 * ‖x - pB‖) / ‖x - pB‖ ^ 2
  simp only [← integral_const_mul]
  --> ⊢ ∫ (x : Space), ch x * ph x = (∫ (a : Space), 40 * ph a ^ 2) + ∫ (a : Space), 2 * (1 / ‖a - pB‖ * ph a ^ 2) ∧ ∫ (x : Space), ch x ^ 2 ≤ ((∫ (a : Space), 1600 * ph a ^ 2) + ∫ (a : Space), 166 * (1 / ‖a - pB‖ * ph a ^ 2)) + ∫ (a : Space), 4e-6 * (‖a - pB‖ ^ 0 * Real.exp (-1 * ‖a - pB‖) / ‖a - pB‖ ^ 2)
  constructor
  --> ⊢ ∫ (x : Space), ch x * ph x = (∫ (a : Space), 40 * ph a ^ 2) + ∫ (a : Space), 2 * (1 / ‖a - pB‖ * ph a ^ 2)
  · rw [← integral_add (by fun_prop) (by fun_prop)];congr 1;ext x;unfold ch;/-> x : Space  ⊢ (40 + 2 / ‖x - pB‖) * ph x * ph x = 40 * ph x ^ 2 + 2 * (1 / ‖x - pB‖ * ph x ^ 2) -/ ring
  --> ⊢ ∫ (x : Space), ch x ^ 2 ≤ ((∫ (a : Space), 1600 * ph a ^ 2) + ∫ (a : Space), 166 * (1 / ‖a - pB‖ * ph a ^ 2)) + ∫ (a : Space), 4e-6 * (‖a - pB‖ ^ 0 * Real.exp (-1 * ‖a - pB‖) / ‖a - pB‖ ^ 2)
  rw [← integral_add (by fun_prop) (by fun_prop),← integral_add (by fun_prop) ci]
  --> ⊢ ∫ (x : Space), ch x ^ 2 ≤ ∫ (a : Space), 1600 * ph a ^ 2 + 166 * (1 / ‖a - pB‖ * ph a ^ 2) + …
  refine integral_mono_of_nonneg (.of_forall fun _=>sq_nonneg _) (Integrable.add (by fun_prop) ci) (.of_forall fun x=>?_)
  --> x : Space  ⊢ (fun x => ch x ^ 2) x ≤ (fun a => …) x
  have t := norm_sub_le_norm_sub_add_norm_sub pA x pB
  --> t : ‖pA - pB‖ ≤ ‖pA - x‖ + ‖x - pB‖
  rw [dAB,norm_sub_rev pA] at t
  --> t : 2 * 0.65 ≤ ‖x - pA‖ + ‖x - pB‖
  have r0 := norm_nonneg (x-pB)
  --> r0 : 0 ≤ ‖x - pB‖
  simp only [ch]
  --> ⊢ ((40 + 2 / ‖x - pB‖) * ph x) ^ 2 ≤ 1600 * ph x ^ 2 + 166 * (1 / ‖x - pB‖ * ph x ^ 2) + 4e-6 * (‖x - pB‖ ^ 0 * Real.exp (-1 * ‖x - pB‖) / ‖x - pB‖ ^ 2)
  generalize ‖x-pB‖=r at *
  --> r : ℝ;  t : 2 * 0.65 ≤ ‖x - pA‖ + r;  r0 : 0 ≤ r
  --> ⊢ ((40 + 2 / r) * ph x) ^ 2 ≤ 1600 * ph x ^ 2 + 166 * (1 / r * ph x ^ 2) + 4e-6 * (r ^ 0 * Real.exp (-1 * r) / r ^ 2)
  have k : 4*ph x^2≤6*r*ph x^2+0.000004*Real.exp (-1*r) := by
    have := Real.exp_pos (-1*r)
    --> this : 0 < Real.exp (-1 * r)
    have := sq_nonneg (ph x)
    --> this : 0 ≤ ph x ^ 2
    by_cases h:2/3≤r
    --> h : 2 / 3 ≤ r
    · nlinarith
    --> h : ¬2 / 3 ≤ r
    have e : (2.7:ℝ)^14≤Real.exp 1^14 := by gcongr;/-> ⊢ 2.7 ≤ Real.exp 1 -/ linarith [Real.exp_one_gt_d9]
    have : Real.exp 1^14*ph x^2≤Real.exp (-1*r) := by
      rw [p,← Real.exp_nat_mul,← Real.exp_add,Real.exp_le_exp];push_cast;/-> ⊢ 14 * 1 + -24 * ‖x - pA‖ ≤ -1 * r -/ linarith
    nlinarith
  rcases r0.eq_or_lt with rfl|h
  --> t : 2 * 0.65 ≤ ‖x - pA‖ + 0;  r0 : 0 ≤ 0
  --> k : 4 * ph x ^ 2 ≤ 6 * 0 * ph x ^ 2 + 4e-6 * Real.exp (-1 * 0)
  --> ⊢ ((40 + 2 / 0) * ph x) ^ 2 ≤ 1600 * ph x ^ 2 + 166 * (1 / 0 * ph x ^ 2) + 4e-6 * (0 ^ 0 * Real.exp (-1 * 0) / 0 ^ 2)
  · simp;/-> ⊢ (40 * ph x) ^ 2 ≤ 1600 * ph x ^ 2 -/ nlinarith
  --> h : 0 < r
  generalize Real.exp (-1*r)=w at *
  --> w : ℝ;  k : 4 * ph x ^ 2 ≤ 6 * r * ph x ^ 2 + 4e-6 * w
  --> ⊢ ((40 + 2 / r) * ph x) ^ 2 ≤ 1600 * ph x ^ 2 + 166 * (1 / r * ph x ^ 2) + 4e-6 * (r ^ 0 * w / r ^ 2)
  field_simp
  --> ⊢ (40 * r + 2) ^ 2 * ph x ^ 2 ≤ r * ph x ^ 2 * (r * 1600 + 166) + 4e-6 * w
  nlinarith
lemma one1 (h:L.Facts) {f} (hf:Trial f) : -32*(∫ x,f x^2)≤form₁ vv f f+(∫ x,ch x*f x)^2/(40*n0+2*n1) := by
  have k := ((isL2Form_form₁ wv).shift (-32)).le_sq (by simpa only [FewBelow,sq] using few1) tp (by rw [snd1 tp,ints.1];linarith [h.1]) hf
  --> k : (form₁ vv ph ph - -32 * ∫ (x : Space), ph x * ph x) * (form₁ vv f f - -32 * ∫ (x : Space), f x * f x) ≤ (form₁ vv ph f - -32 * ∫ (x : Space), ph x * f x) ^ 2
  rw [snd1 tp,snd1 hf,ints.1] at k
  --> k : -(40 * n0 + 2 * n1) * (form₁ vv f f - -32 * ∫ (x : Space), f x * f x) ≤ (-∫ (x : Space), ch x * f x) ^ 2
  simp only [← sq] at k
  --> k : -(40 * n0 + 2 * n1) * (form₁ vv f f - -32 * ∫ (x : Space), f x ^ 2) ≤ (-∫ (x : Space), ch x * f x) ^ 2
  rw [← sub_le_iff_le_add',le_div_iff₀ h.1];/-> ⊢ ((-32 * ∫ (x : Space), f x ^ 2) - form₁ vv f f) * (40 * n0 + 2 * n1) ≤ (∫ (x : Space), ch x * f x) ^ 2 -/ nlinarith
lemma mc : MemLp ch 2 := Decays₂.memLp (by unfold ch;/-> ⊢ Decays₂ fun x => (40 + 2 / ‖x - pB‖) * ph x -/ fun_prop)
lemma yng {f g:Space→ℝ} (a b:ℝ) : (a+b)^2≤1.000001*a^2+1000001*b^2 := by nlinarith [sq_nonneg (a-1000000*b)]
lemma apx : ∃ g:Space→ℝ,Test g ∧ ∫ x,(ch x-g x)^2≤(1e-10)^2 := by
  obtain ⟨g,a,b,c⟩ := mc.exist_eLpNorm_sub_le (by simp) (by simp) (ε:=1e-10) (by norm_num)
  --> g : Space → ℝ;  a : HasCompactSupport g;  b : ContDiff ℝ (↑⊤) g
  --> c : eLpNorm (ch - g) 2 volume ≤ ENNReal.ofReal 1e-10
  have t:Test g := ⟨b,a⟩
  refine ⟨g,t,?_⟩
  --> ⊢ ∫ (x : Space), (ch x - g x) ^ 2 ≤ 1e-10 ^ 2
  rw [(mc.sub t.trial.memLp).eLpNorm_eq_integral_rpow_norm (by simp) (by simp),ENNReal.ofReal_le_ofReal_iff (by norm_num)] at c
  --> c : (∫ (a : Space), ‖(ch - g) a‖ ^ ENNReal.toReal 2) ^ (ENNReal.toReal 2)⁻¹ ≤ 1e-10
  rw [← Real.sqrt_le_left (by norm_num),Real.sqrt_eq_rpow]
  --> ⊢ (∫ (x : Space), (ch x - g x) ^ 2) ^ (1 / 2) ≤ 1e-10
  simpa using c
lemma low (h:L.Facts) : Claim (-192.7255) := by
  obtain ⟨g,t,e⟩ := apx
  --> g : Space → ℝ;  t : Test g;  e : ∫ (x : Space), (ch x - g x) ^ 2 ≤ 1e-10 ^ 2
  have mg : MemLp g 2 := t.trial.memLp
  have md : MemLp (fun x=>ch x-g x) 2 := mc.sub mg
  have G : (∫ x,g x^2)≤1.000001*(∫ x,ch x^2)+1000001*∫ x,(ch x-g x)^2 := by
    have a := mc.integrable_sq.const_mul 1.000001
    --> a : Integrable (fun x => 1.000001 * ch x ^ 2) volume
    have b := md.integrable_sq.const_mul 1000001
    --> b : Integrable (fun x => 1000001 * (ch x - g x) ^ 2) volume
    rw [← integral_const_mul,← integral_const_mul,← integral_add a b]
    --> ⊢ ∫ (x : Space), g x ^ 2 ≤ ∫ (a : Space), 1.000001 * ch a ^ 2 + 1000001 * (ch a - g a) ^ 2
    exact integral_mono mg.integrable_sq (a.add b) fun x=>by nlinarith [sq_nonneg (ch x+1000000*(ch x-g x))]
  have O := @one1 h
  --> O : ∀ {f : Space → ℝ}, Trial f → -32 * ∫ (x : Space), f x ^ 2 ≤ form₁ vv f f + (∫ (x : Space), ch x * f x) ^ 2 / (40 * n0 + 2 * n1)
  obtain ⟨d0,d1,d2,-⟩ := h
  --> d0 : 0 < 40 * n0 + 2 * n1;  d1 : (1600 * n0 + 166 * n1 + 4e-6 * n2) / (40 * n0 + 2 * n1) ≤ 41.5934
  --> d2 : 1e-2 < 40 * n0 + 2 * n1
  generalize 40*n0+2*n1=d at *
  --> d : ℝ
  --> O : ∀ {f : Space → ℝ}, Trial f → -32 * ∫ (x : Space), f x ^ 2 ≤ form₁ vv f f + (∫ (x : Space), ch x * f x) ^ 2 / d
  --> d0 : 0 < d;  d1 : (1600 * n0 + 166 * n1 + 4e-6 * n2) / d ≤ 41.5934;  d2 : 1e-2 < d
  rw [div_le_iff₀ d0] at d1
  --> d1 : 1600 * n0 + 166 * n1 + 4e-6 * n2 ≤ 41.5934 * d
  have K : 1.000001/d*(∫ x,g x^2)≤41.5935 := by
    rw [div_mul_eq_mul_div,div_le_iff₀ d0];/-> ⊢ 1.000001 * ∫ (x : Space), g x ^ 2 ≤ 41.5935 * d -/ linarith [ints.2]
  have Q u (hu:Test u) : -32.000001*(∫ x,u x^2)≤form₁ vv u u+1.000001/d*(∫ x,g x*u x)^2 := by
    have tu := hu.trial
    --> tu : Trial u
    have a := O tu
    --> a : -32 * ∫ (x : Space), u x ^ 2 ≤ form₁ vv u u + (∫ (x : Space), ch x * u x) ^ 2 / d
    have n : 0≤∫ x,u x^2 := by positivity
    have b := (cauchy_schwarz md tu.memLp).trans (mul_le_mul_of_nonneg_right e n)
    --> b : (∫ (x : Space), (ch x - g x) * u x) ^ 2 ≤ 1e-10 ^ 2 * ∫ (x : Space), u x ^ 2
    simp only [sub_mul] at b
    --> b : (∫ (x : Space), ch x * u x - g x * u x) ^ 2 ≤ 1e-10 ^ 2 * ∫ (x : Space), u x ^ 2
    rw [integral_sub (by unfold ch;fun_prop) (by fun_prop)] at b
    --> b : ((∫ (a : Space), ch a * u a) - ∫ (a : Space), g a * u a) ^ 2 ≤ 1e-10 ^ 2 * ∫ (x : Space), u x ^ 2
    have : (∫ x,ch x*u x)^2/d≤(1.000001*(∫ x,g x*u x)^2+0.000001*(∫ x,u x^2)*d)/d := by
      gcongr
      --> ⊢ (∫ (x : Space), ch x * u x) ^ 2 ≤ … + (1e-6 * ∫ (x : Space), u x ^ 2) * d
      nlinarith [sq_nonneg (1000001*(∫ x,g x*u x)-1000000*∫ x,ch x*u x)]
    rw [add_div,mul_div_cancel_right₀ _ d0.ne',mul_div_right_comm] at this
    --> this : (∫ (x : Space), ch x * u x) ^ 2 / d ≤ 1.000001 / d * (∫ (x : Space), g x * u x) ^ 2 + 1e-6 * ∫ (x : Space), u x ^ 2
    linarith
  refine (regular_molecule 4 2 nuclei).le_groundEnergy_iff_states.2 fun f ⟨a,b,P,N⟩=>?_
  --> f : (Fin 4 → Space) → ℝ;  x✝ : (molecule 4 2 nuclei).IsState f;  a : ContDiff ℝ (↑⊤) f
  --> b : HasCompactSupport f;  P : (molecule 4 2 nuclei).Allowed f;  N : ∫ (x : Fin 4 → Space), f x ^ 2 = 1
  --> ⊢ -192.7255 ≤ (molecule 4 2 nuclei).energy f
  have T:Test f := ⟨a,b⟩
  have T' := T.trial
  --> T' : Trial f
  have F s := filling_squares (up:=2) (t:={0}) (w:=fun _:ℕ=>1.000001/d) (f:=fun _=>g) (e:= -32.000001) s (by norm_num) P T wv (fun _ _=>t.trial.rapid) (fun _ _=>by positivity) (by simpa only [sum_singleton] using Q)
  --> F : ∀ (s : ℕ), (↑(spinCount 4 2 s) * -32.000001 - ∑ a ∈ {0}, 1.000001 / d * ∫ (y : Space), g y ^ 2) * ∫ (x : Config 4), f x ^ 2 ≤ ∑ i with spin 2 i = s, ((∫ (x : Config 4), gradSqOf i f x) / 2 + ∫ (x : Config 4), vv (x i) * f x ^ 2)
  have S := add_spins (F 0) (F 1)
  --> S : ((↑(spinCount 4 2 0) * -32.000001 - ∑ a ∈ {0}, 1.000001 / d * ∫ (y : Space), g y ^ 2) * ∫ (x : Config 4), f x ^ 2) + (↑(spinCount 4 2 1) * -32.000001 - ∑ a ∈ {0}, 1.000001 / d * ∫ (y : Space), g y ^ 2) * ∫ (x : Config 4), f x ^ 2 ≤ ∑ i, ((∫ (x : Config 4), gradSqOf i f x) / 2 + ∫ (x : Config 4), vv (x i) * f x ^ 2)
  rw [energy_eq (Weight.molecule _ _) T']
  --> ⊢ -192.7255 ≤ ∑ i, (∫ (x : Config 4), gradSqOf i f x) / (2 * (molecule 4 2 nuclei).mass i) + ∫ (x : Fin 4 → Space), (molecule 4 2 nuclei).potential x * f x ^ 2
  have V : ∫ x,((∑ i,vv (x i)*f x^2)+240/13*f x^2) ≤ ∫ x,(molecule 4 2 nuclei).potential x*f x^2 := by
    refine integral_mono (by unfold vv;fun_prop) (by fun_prop) fun x=>?_
    --> x : Fin 4 → Space
    --> ⊢ ∑ i, vv (x i) * f x ^ 2 + 240 / 13 * f x ^ 2 ≤ (molecule 4 2 nuclei).potential x * f x ^ 2
    simp only [← sum_mul,← add_mul,molecule,nr,coulomb]
    --> ⊢ (∑ i, vv (x i) + 240 / 13) * f x ^ 2 ≤ (∑ i, (∑ j < i, 1 / ‖x i - x j‖ - (List.map (fun n => n.1 / ‖x i - n.2‖) nuclei).sum) + 240 / 13) * f x ^ 2
    gcongr with i
    --> i : Fin 4;  a✝ : i ∈ univ
    --> ⊢ vv (x i) ≤ ∑ j < i, 1 / ‖x i - x j‖ - (List.map (fun n => n.1 / ‖x i - n.2‖) nuclei).sum
    have : 0≤∑ j∈Iio i,1/‖x i-x j‖ := by positivity
    simp only [nuc,vv,List.map,List.sum_cons,List.sum_nil,neg_div];/-> ⊢ -(12 / ‖x i - pA‖) + -(2 / ‖x i - pB‖) ≤ ∑ j < i, 1 / ‖x i - x j‖ - (12 / ‖x i - pA‖ + (2 / ‖x i - pB‖ + 0)) -/ linarith
  rw [integral_add (by unfold vv;fun_prop) (by fun_prop),integral_finsetSum _ (fun _ _=>by unfold vv;fun_prop),integral_const_mul,N] at V
  --> V : (∑ i, ∫ (a : Fin 4 → Space), vv (a i) * f a ^ 2) + 240 / 13 * 1 ≤ …
  simp only [N,sum_singleton,sum_add_distrib,show spinCount 4 2 0=2 from rfl,show spinCount 4 2 1=2 from rfl,Nat.cast_ofNat] at S
  --> S : (2 * -32.000001 - …) * 1 + (2 * -32.000001 - …) * 1 ≤ ∑ x, (∫ (x_1 : Config 4), gradSqOf x f x_1) / 2 + ∑ x, ∫ (x_1 : Config 4), vv (x_1 x) * f x_1 ^ 2
  simp only [show ∀ i,(molecule 4 2 nuclei).mass i=1 from fun _=>rfl,mul_one]
  --> ⊢ -192.7255 ≤ ∑ x, (∫ (x_1 : Config 4), gradSqOf x f x_1) / 2 + …
  linarith
end

-- Module Main
theorem Facts.U (h : _root_.Facts) : U.Facts :=
  ⟨h.1, h.2.1, trivial⟩
theorem Facts.L (h : _root_.Facts) : L.Facts :=
  ⟨h.2.2.1, h.2.2.2.1, h.2.2.2.2.1, trivial⟩
section
theorem main : Facts → Claim (-192.7255) ∧ ¬Claim (-150.0194) := fun h => ⟨low h.L,not_le.2 (upp h.U)⟩
end
```
